# Energy of the ion CH₆BeN⁺ (SMILES [BeH][CH2][NH3+]): bounds proved in Lean

## Problem

I want rigorous lower and upper bounds on the ground-state energy of the ion CH₆BeN⁺ (SMILES [BeH][CH2][NH3+]), in hartree. It has 22 electrons, whose total spin is free. The Hamiltonian is the nonrelativistic Coulomb one, with fixed point nuclei, and the energy includes their repulsion. The Lean file below gives their positions in bohr.

## Result

The exact value is between -159.66 and -110.23974. The bounds differ by 31% of the size of the lower one.

## The claim in Lean 4

```lean
import Mathlib

open MeasureTheory

abbrev Space := EuclideanSpace ℝ (Fin 3)

/-- `N` quantum particles: their masses, their potential energy, and a condition on their wave function. -/
structure Particles (N : ℕ) where
  mass : Fin N → ℝ
  potential : (Fin N → Space) → ℝ
  Allowed : ((Fin N → Space) → ℝ) → Prop

def Particles.IsState {N : ℕ} (S : Particles N) (ψ : (Fin N → Space) → ℝ) : Prop :=
  ContDiff ℝ (⊤ : ℕ∞) ψ ∧ HasCompactSupport ψ ∧ S.Allowed ψ ∧ ∫ x, ψ x ^ 2 = 1

noncomputable def kinetic {N : ℕ} (mass : Fin N → ℝ) (ψ : (Fin N → Space) → ℝ)
    (x : Fin N → Space) : ℝ :=
  ∑ i, ∑ k, fderiv ℝ ψ x (Pi.single i (EuclideanSpace.single k 1)) ^ 2 / (2 * mass i)

noncomputable def Particles.energy {N : ℕ} (S : Particles N) (ψ : (Fin N → Space) → ℝ) : ℝ :=
  ∫ x, (kinetic S.mass ψ x + S.potential x * ψ x ^ 2)

noncomputable def Particles.groundEnergy {N : ℕ} (S : Particles N) : ℝ :=
  sInf (S.energy '' {ψ | S.IsState ψ})

/-- The Pauli principle for electrons, of which the first `up` have spin up and the rest spin down. -/
def Pauli {N : ℕ} (up : ℕ) (ψ : (Fin N → Space) → ℝ) : Prop :=
  ∀ i j : Fin N, i ≠ j → (i.val < up ↔ j.val < up) → ∀ x, ψ (x ∘ Equiv.swap i j) = -ψ x

/-- The Coulomb energy of electrons at `x`, among nuclei given as (charge, position). -/
noncomputable def coulomb {N : ℕ} (nuclei : List (ℝ × Space)) (x : Fin N → Space) : ℝ :=
  ∑ i, ((∑ j ∈ Finset.Iio i, 1 / ‖x i - x j‖) - (nuclei.map fun n => n.1 / ‖x i - n.2‖).sum)

/-- The Coulomb repulsion of the nuclei, with each pair counted once. -/
noncomputable def nuclearRepulsion : List (ℝ × Space) → ℝ
  | [] => 0
  | n :: rest => (rest.map fun m => n.1 * m.1 / ‖n.2 - m.2‖).sum + nuclearRepulsion rest

/-- `N` electrons, `up` of them with spin up, among fixed nuclei. -/
noncomputable def molecule (N up : ℕ) (nuclei : List (ℝ × Space)) : Particles N where
  mass _ := 1
  potential x := coulomb nuclei x + nuclearRepulsion nuclei
  Allowed := Pauli up

/-- The same particles, with a further condition on their wave function. -/
def Particles.restrict {N : ℕ} (S : Particles N) (P : ((Fin N → Space) → ℝ) → Prop) : Particles N :=
  { S with Allowed := fun ψ => S.Allowed ψ ∧ P ψ }

/-- The same particles, with `V` added to their potential energy. -/
def Particles.perturb {N : ℕ} (S : Particles N) (V : (Fin N → Space) → ℝ) : Particles N :=
  { S with potential := fun x => S.potential x + V x }

/-- The energy levels, by the min-max principle. They are counted from 0, with multiplicity. -/
noncomputable def Particles.level {N : ℕ} (S : Particles N) (k : ℕ) : ℝ :=
  sInf {E | ∃ ψ : Fin (k + 1) → (Fin N → Space) → ℝ, ∀ c : Fin (k + 1) → ℝ, ∑ a, c a ^ 2 = 1 →
    S.IsState (∑ a, c a • ψ a) ∧ S.energy (∑ a, c a • ψ a) ≤ E}

noncomputable def mean {N : ℕ} (f ψ : (Fin N → Space) → ℝ) : ℝ :=
  ∫ x, f x * ψ x ^ 2

/-- The value of `A` in the ground state, or its least value if there are several: the lower limit of
`A ψ` as the energy of `ψ` tends to the lowest. -/
noncomputable def Particles.groundValue {N : ℕ} (S : Particles N) (A : ((Fin N → Space) → ℝ) → ℝ) : ℝ :=
  sSup {a | ∃ ε > 0, ∀ ψ, S.IsState ψ → S.energy ψ ≤ S.groundEnergy + ε → a ≤ A ψ}

noncomputable def nuclei : List (ℝ × Space) :=
  [(4, !₂[-3.311, 0.528, 0]), (6, !₂[-0.418, -1.032, 0]), (7, !₂[1.985, 0.559, 0]),
   (1, !₂[-5.428, 1.818, 0]), (1, !₂[-0.261, -2.276, -1.656]), (1, !₂[-0.261, -2.276, 1.656]),
   (1, !₂[2.105, 1.716, 1.558]), (1, !₂[3.597, -0.533, 0]), (1, !₂[2.105, 1.716, -1.558])]

noncomputable def quantity : ℝ :=
  (molecule 22 11 nuclei).groundEnergy

def Claim (bound : ℝ) : Prop :=
  bound ≤ quantity
```

## Numerical facts

These assertions were checked in ball arithmetic. The proof assumes them, as the proposition `Facts` about exact real numbers, with their definitions in the namespace `Numerics`. A body of `...` stands for an array in the certificate.

```python
# Left out here: 68 repetitive lines, which define qm_gauss_derivative, qm_gauss_coefficient, qm_boys_down, qm_hermite_coulomb, qm_expansion, qm_product, qm_overlap, qm_slopes, qm_triple, nZ, nX.

def cn(j:Nat,k:Nat)->Nat: ...
def cc(j:Nat,k:Nat)->Real: ...
def cq(j:Nat,k:Nat)->Real: ...
def cz(j:Nat)->Real: ...
def tau(j:Nat,k:Nat)->Real: ...
def al(k:Nat)->Real: ...
def vv(k:Nat)->Real: ...
def ss(k:Nat)->Real: ...
def ww()->Real: ...
def cx(j:Nat,k:Nat)->Real:
    return (real(cn(j,k))-16777216)/8000
def za(j:Nat)->Real:
    return nZ(j) if j<9 else 0
def bet(j:Nat)->Real:
    return 3*cz(j)**2/8-sum(tau(j,k) for k in range(4))
assert 0<ww()
assert all(0<al(k) for k in range(12))
assert all(0<vv(k) for k in range(5))
assert all(0<ss(k) and ss(k)<=1 for k in range(4))
assert all(0<cz(j) and 0<=bet(j) and all(0<=tau(j,k) for k in range(4)) for j in range(26))
def sof(m:Real,s:Real)->Real:
    return 2*m/sqrt(pi)*boys(0,m**2*s)
uref=sum(cq(i,k)*sof(1/sqrt(vv(k)+vv(l)),sum((cx(i,n)-cx(j,n))**2 for n in range(3)))*cq(j,l) for i in range(26) for k in range(5) for j in range(26) for l in range(5))
def cut(b:Real,v:Real)->Real:
    return 0 if 2500<b else v
def ga(k:Nat,r:Real)->Real:
    return exp(-al(k)*r**2)
def mlo(c:Real,a:Real,b:Real)->Real:
    return min(c*a,c*b)
def mhi(c:Real,a:Real,b:Real)->Real:
    return max(c*a,c*b)
def mm(a:Real,b:Real,c:Real,d:Real)->Real:
    return min(mlo(a,c,d),mlo(b,c,d))
def dd(j:Nat,r:Real)->Real:
    return cz(j)**2/8+sum(tau(j,k)/ss(k)**3*exp(-(2*cz(j)*(1-ss(k)))*r) for k in range(4))
def clo(j:Nat,a:Real,b:Real)->Real:
    return sum(mlo(cc(j,k),cut(b,ga(k,b)),ga(k,a)) for k in range(12))
def chi(j:Nat,a:Real,b:Real)->Real:
    return sum(mhi(cc(j,k),cut(b,ga(k,b)),ga(k,a)) for k in range(12))
def la(k:Nat,a:Real,b:Real)->Real:
    return 4*al(k)**2*(a**2*cut(b,ga(k,b)))-6*al(k)*ga(k,a)
def lb(k:Nat,a:Real,b:Real)->Real:
    return 4*al(k)**2*(1/al(k) if 2500<b else b**2*ga(k,a))-6*al(k)*cut(b,ga(k,b))
def fin1(m:Real,t:Real,a:Real,b:Real)->Nat:
    return 1 if (0<=m and t<=m*cut(b,1/b)) or (0<a and m<=0 and t<=m/a) else 0
def okF(j:Nat,t:Real,a:Real,b:Real)->Nat:
    c=clo(j,a,b)
    d=chi(j,a,b)
    return 1 if fin1(mm(c,d,c,d)*cz(j)-za(j),t-(sum(mlo(cq(j,k),cut(b,sof(1/sqrt(ww()+vv(k)),b**2)),sof(1/sqrt(ww()+vv(k)),a**2)) for k in range(5))+mm(c,d,sum(mlo(cc(j,k),la(k,a,b),lb(k,a,b)) for k in range(12)),sum(mhi(cc(j,k),la(k,a,b),lb(k,a,b)) for k in range(12)))/2+mm(-d,-c,c,d)*dd(j,a)),a,b)==1 else 0
def okW(j:Nat,t:Real,a:Real,b:Real)->Nat:
    c=clo(j,a,b)
    d=chi(j,a,b)
    return 1 if t<=mm(-d,-c,c,d) else 0
def bis(n:Nat,p:Nat,j:Nat,t:Real,a:Real,b:Real)->Nat:
    return 0 if n==0 else 1 if (((okF(j,t,a,b) if p==0 else okW(j,t,a,b))==1) or (b<=2500 and bis(n-1,p,j,t,a,(a+b)/2)==1 and bis(n-1,p,j,t,(a+b)/2,b)==1)) else 0

def ed(i:Nat)->Nat: ...
def tb(p:Nat,j:Nat,i:Nat)->Real: ...
def rho(p:Nat)->Real: ...
assert ed(8192)==24000000 and ed(8191)==16000000
assert all(bis(24,p,j,tb(p,j,i),ed(i)/8000,ed(i+1)/8000)==1 for i in range(8192) for j in range(26) for p in range(2))
def srch(n:Nat,i:Nat,x:Nat)->Nat:
    return i if n==0 else srch(n-1,i+2**(n-1) if ed(i+2**(n-1))**2<=x else i,x)
def rmin(n:Nat,p:Nat,j:Nat,i:Nat)->Real:
    return tb(p,j,i) if n==0 else min(tb(p,j,i),rmin(n-1,p,j,i+1))
def near(x:Nat,h:Nat,q:Nat)->Nat:
    return ((x-q)+(q-(x+h)))**2
def far(x:Nat,h:Nat,q:Nat)->Nat:
    return max(x+h-q,q-x)**2
def look2(p:Nat,j:Nat,x:Nat,y:Nat,i:Nat,n:Nat)->Real:
    return rmin(n,p,j,i) if i+n<8192 and ed(i)**2<=x and (i+n==8191 or y<=ed(i+n+1)**2) else rmin(8191,p,j,0)
assert ed(0)==0
def look(p:Nat,j:Nat,x:Nat,y:Nat)->Real:
    i=srch(13,0,x)
    return look2(p,j,x,y,i,srch(13,0,y)-i)
def box(n:Nat,p:Nat,x:Nat,y:Nat,z:Nat)->Nat:
    return 0 if n==0 else 1 if (rho(p)<=sum(look(p,j,near(x,2**n,cn(j,0))+near(y,2**n,cn(j,1))+near(z,2**n,cn(j,2)),far(x,2**n,cn(j,0))+far(y,2**n,cn(j,1))+far(z,2**n,cn(j,2))) for j in range(26)) or (box(n-1,p,x,y,z)==1 and box(n-1,p,x,y,z+2**(n-1))==1 and box(n-1,p,x,y+2**(n-1),z)==1 and box(n-1,p,x,y+2**(n-1),z+2**(n-1))==1 and box(n-1,p,x+2**(n-1),y,z)==1 and box(n-1,p,x+2**(n-1),y,z+2**(n-1))==1 and box(n-1,p,x+2**(n-1),y+2**(n-1),z)==1 and box(n-1,p,x+2**(n-1),y+2**(n-1),z+2**(n-1))==1)) else 0
assert all(box(24,p,i//4*16777216,i//2%2*16777216,i%2*16777216)==1 for i in range(8) for p in range(2))
assert all(rho(p)<=sum(tb(p,j,8191) for j in range(26)) for p in range(2))
assert all(16000000<=cn(j,k) and cn(j,k)<=17000000 for j in range(26) for k in range(3))
assert -1<=rho(1)

def ea(p:Nat)->Real: ...
def ec(p:Nat,k:Nat)->Real: ...
def CC(i:Nat,p:Nat)->Real: ...
def ub()->Real: ...
assert all(0<ea(p) for p in range(113))
@table(113,113)
def SS(p:Nat,q:Nat)->Real:
    return prod(qm_overlap(ea(p),ec(p,k),0,ea(q),ec(q,k),0) for k in range(3))
@table(113,113,3)
def PC(p:Nat,q:Nat,k:Nat)->Real:
    return (ea(p)*ec(p,k)+ea(q)*ec(q,k))/(ea(p)+ea(q))
@table(113,113)
def KK(p:Nat,q:Nat)->Real:
    return prod(qm_product(ea(p),ec(p,k),0,ea(q),ec(q,k),0,0) for k in range(3))
@table(113,113)
def HH(p:Nat,q:Nat)->Real:
    return sum(prod(qm_slopes(ea(p),ec(p,j),0,ea(q),ec(q,j),0) if j==k else qm_overlap(ea(p),ec(p,j),0,ea(q),ec(q,j),0) for j in range(3))/2 for k in range(3))-sum(nZ(j)*(2*pi/(ea(p)+ea(q))*KK(p,q)*boys(0,(ea(p)+ea(q))*sum((PC(p,q,k)-nX(j,k))**2 for k in range(3)))) for j in range(9))
def GG(p:Nat,q:Nat,i:Nat,j:Nat)->Real:
    a=ea(p)+ea(q)
    b=ea(i)+ea(j)
    return 2*pi**2*sqrt(pi/(a+b))/(a*b)*KK(p,q)*KK(i,j)*boys(0,a*b/(a+b)*sum((PC(p,q,k)-PC(i,j,k))**2 for k in range(3)))
@table(11,11)
def WW(i:Nat,j:Nat)->Real:
    return sum(CC(j,p)*sum(SS(p,q)*CC(i,q) for q in range(113)) for p in range(113))-sum(WW(k,j)*WW(k,i)/WW(k,k) for k in range(i))
@table(11,113)
def UU(i:Nat,p:Nat)->Real:
    return (CC(i,p)-sum(WW(k,i)/sqrt(WW(k,k))*UU(k,p) for k in range(i)))/sqrt(WW(i,i))
@table(113,113)
def DD(p:Nat,q:Nat)->Real:
    return sum(UU(i,p)*UU(i,q) for i in range(11))
assert all(0<WW(i,i) for i in range(11))
assert enuc+sum((DD(p,q)+DD(p,q))*HH(p,q) for p in range(113) for q in range(113))+sum(((DD(p,q)+DD(p,q))*(DD(i,j)+DD(i,j))-DD(p,j)*DD(q,i)-DD(p,j)*DD(q,i))*GG(p,q,i,j) for p in range(113) for q in range(113) for i in range(113) for j in range(113))/2<ub()

assert -159.66<=show(22*rho(0)-2*sum(bet(j) for j in range(26))+(enuc-uref/2-22/sqrt(2*pi*ww())))
assert ub()<-110.23974
assert cn(0,0)==16750728 and cn(0,1)==16781440 and cn(0,2)==16777216 and cn(1,0)==16773872 and cn(1,1)==16768960 and cn(1,2)==16777216 and cn(2,0)==16793096 and cn(2,1)==16781688 and cn(2,2)==16777216 and cn(3,0)==16733792 and cn(3,1)==16791760 and cn(3,2)==16777216 and cn(4,0)==16775128 and cn(4,1)==16759008 and cn(4,2)==16763968 and cn(5,0)==16775128 and cn(5,1)==16759008 and cn(5,2)==16790464 and cn(6,0)==16794056 and cn(6,1)==16790944 and cn(6,2)==16789680 and cn(7,0)==16805992 and cn(7,1)==16772952 and cn(7,2)==16777216 and cn(8,0)==16794056 and cn(8,1)==16790944 and cn(8,2)==16764752
```

The certificate's arrays, by value or by size: cn: 26 × 3; cc: 26 × 12; cq: 26 × 5; cz: 26; tau: 26 × 4; al: 12; vv = [0.01, 0.5, 1.3, 3.0, 7.0]; ss = [1.0, 0.85, 0.65, 0.4]; ww = 0.25646987031984697; ed: 8193; tb: 2 × 26 × 8192; rho = [-1.3190241536732303, -1.0]; ub = -110.241455078125; ea: 113; ec: 113 × 3; CC: 11 × 113.

The calls to `show` printed:

```text
[-159.6355246276302918915829 +/- 3.53e-23]
```

## Proof

Comments that start with `-->` or `/->` are Lean's own output: what is new in the first goal and its hypotheses before the next tactic, apart from very long entries. In them, … is a subterm that hasn't changed since that goal or hypothesis was last shown.

```lean
-- Left out here: 1293 repetitive declarations (Config, unit, unitOf, …, nuclearRepulsion_nucleiOf).
section
section
open QM Numerics Finset
noncomputable def NP (a:ℕ):Space := !₂[nX a 0,nX a 1,nX a 2]
lemma nuc_eq : nuclei=nucleiOf 9 nZ nX := rfl
lemma enuc_eq : nuclearRepulsion nuclei=enuc := by rw [nuc_eq,nuclearRepulsion_nucleiOf];rfl
lemma nuc_sum (y:Space): (nuclei.map fun n=>n.1/‖y-n.2‖).sum=∑ a∈range 9,nZ a/‖y-NP a‖ := by
  rw [nuc_eq,sum_nucleiOf];/-> ⊢ ∑ a ∈ range 9, (nZ a, !₂[nX a 0, nX a 1, nX a 2]).1 / ‖y - (nZ a, !₂[nX a 0, nX a 1, nX a 2]).2‖ = ∑ a ∈ range 9, nZ a / ‖y - NP a‖ -/ rfl
end
end

-- Module L
def L.Facts : Prop :=
  ((0 : ℝ) < (Numerics.«ww»)) ∧
  (∀ «k» : ℕ, «k» < (12 : ℕ) → ((0 : ℝ) < (Numerics.«al» «k»))) ∧
  (∀ «k» : ℕ, «k» < (5 : ℕ) → ((0 : ℝ) < (Numerics.«vv» «k»))) ∧
  (∀ «k» : ℕ, «k» < (4 : ℕ) → (((0 : ℝ) < (Numerics.«ss» «k»)) ∧ ((Numerics.«ss» «k») ≤ (1 : ℝ)))) ∧
  (∀ «j» : ℕ, «j» < (26 : ℕ) → (((0 : ℝ) < (Numerics.«cz» «j»)) ∧ (((0 : ℝ) ≤ (Numerics.«bet» «j»)) ∧ (∀ «k» : ℕ, «k» < (4 : ℕ) → ((0 : ℝ) ≤ (Numerics.«tau» «j» «k»)))))) ∧
  True
section
noncomputable section
open QM Numerics Finset
lemma one_iff {p:Prop} {d:Decidable p}:@ite ℕ p d 1 0=1↔p:=by simp
def CH (j:ℕ) (r:ℝ):=∑ k∈range 12,cc j k*ga k r
def LP (j:ℕ) (r:ℝ):=∑ k∈range 12,cc j k*(4*al k^2*(r^2*ga k r)-6*al k*ga k r)
def QQ (j:ℕ) (r:ℝ):=∑ k∈range 5,cq j k*softCoulomb (1/√(ww+vv k)) r
def FF (j:ℕ) (r:ℝ):=(CH j r^2*cz j-za j)/r+QQ j r+CH j r*LP j r/2-CH j r^2*dd j r
def FP (p j:ℕ) (r:ℝ):=if p=0 then FF j r else -CH j r^2
lemma mlo_le {a b x:ℝ} (c:ℝ) (h:a ≤ x∧x ≤ b):mlo c a b ≤ c*x := by
  rcases le_total 0 c with g|g
  · exact (min_le_left _ _).trans (by nlinarith)
  · exact (min_le_right _ _).trans (by nlinarith)
lemma le_mhi {a b x:ℝ} (c:ℝ) (h:a ≤ x∧x ≤ b):c*x ≤ mhi c a b := by
  rcases le_total 0 c with g|g
  --> g : 0 ≤ c
  · exact le_max_of_le_right (by nlinarith)
  --> g : c ≤ 0
  · exact le_max_of_le_left (by nlinarith)
lemma mm_le {a b c d x y:ℝ} (h:a ≤ x∧x ≤ b) (g:c ≤ y∧y ≤ d):mm a b c d ≤ x*y := by
  refine (min_le_min (mlo_le a g) (mlo_le b g)).trans ?_
  simpa only [mlo,mul_comm y] using mlo_le y h
lemma sum_enc {n:ℕ} {a b x:ℕ → ℝ} (c:ℕ → ℝ) (h:∀k<n,a k ≤ x k∧x k ≤ b k):
    ∑ k∈range n,mlo (c k) (a k) (b k) ≤ ∑ k∈range n,c k*x k ∧ ∑ k∈range n,c k*x k ≤ ∑ k∈range n,mhi (c k) (a k) (b k):=
  ⟨sum_le_sum fun k hk=>mlo_le _ (h k (mem_range.1 hk)),sum_le_sum fun k hk=>le_mhi _ (h k (mem_range.1 hk))⟩
lemma soft_anti {m a b:ℝ} (hm:0 ≤ m) (ha:0 ≤ a) (h:a ≤ b):softCoulomb m b ≤ softCoulomb m a := by
  refine mul_le_mul_of_nonneg_left (intervalIntegral.integral_mono hm (Continuous.intervalIntegrable (by fun_prop) _ _) (Continuous.intervalIntegrable (by fun_prop) _ _) fun t=>?_) (by positivity)
  simp only [neg_mul];gcongr
lemma sof_eq (m r:ℝ):sof m (r^2)=softCoulomb m r:=(softCoulomb_eq_boys m r).symm
lemma ok_ok (H:L.Facts) {j:ℕ} (hj:j<26) {t a b r:ℝ} (ha:0 ≤ a) (hr:0<r) (ar:a ≤ r) (rb:b ≤ 2500 → r ≤ b):
    (okF j t a b=1 → t ≤ FF j r)∧(okW j t a b=1 → t ≤  -CH j r^2) := by
  obtain ⟨-,hal,-,hs,hz,-⟩:=H
  --> hal : ∀ k < 12, 0 < al k;  hs : ∀ k < 4, 0 < ss k ∧ ss k ≤ 1
  --> hz : ∀ j < 26, 0 < cz j ∧ 0 ≤ bet j ∧ ∀ k < 4, 0 ≤ tau j k
  obtain ⟨hz,-,ht⟩:=hz j hj
  --> hz : 0 < cz j;  ht : ∀ k < 4, 0 ≤ tau j k
  have ct {u v:ℝ} (h:0 ≤ v) (g:r ≤ b → u ≤ v):cut b u ≤ v:=by
    unfold cut;split_ifs with k
    --> k : 2500 < b  ⊢ 0 ≤ v
    exacts [h,g (rb (not_lt.1 k))]
  have gp (k r):0 ≤ ga k r:=(Real.exp_pos _).le
  have g (k) (hk:k<12):cut b (ga k b) ≤ ga k r∧ga k r ≤ ga k a:=by
    have:=hal k hk
    --> this : 0 < al k
    refine ⟨ct (gp _ _) fun _=>?_,?_⟩ <;> simp only [ga,neg_mul] <;> gcongr
  have c:clo j a b ≤ CH j r∧CH j r ≤ chi j a b:=sum_enc _ g
  have w:=mm_le ⟨neg_le_neg c.2,neg_le_neg c.1⟩ c
  --> w : mm (-chi j a b) (-clo j a b) (clo j a b) (chi j a b) ≤ -CH j r * CH j r
  refine ⟨fun h=>?_,fun h=>le_trans (one_iff.1 h) (by linarith)⟩
  --> h : okF j t a b = 1  ⊢ t ≤ FF j r
  have l (k) (hk:k<12):la k a b ≤ 4*al k^2*(r^2*ga k r)-6*al k*ga k r∧4*al k^2*(r^2*ga k r)-6*al k*ga k r ≤ lb k a b:=by
    have p:=hal k hk
    --> p : 0 < al k
    obtain ⟨g1,g2⟩:=g k hk
    --> g1 : cut b (ga k b) ≤ ga k r;  g2 : ga k r ≤ ga k a
    have g0:=gp k r
    --> g0 : 0 ≤ ga k r
    constructor <;> refine sub_le_sub (mul_le_mul_of_nonneg_left ?_ (by positivity)) (by gcongr)
    --> ⊢ a ^ 2 * cut b (ga k b) ≤ r ^ 2 * ga k r
    · trans a^2*ga k r <;> gcongr
    --> ⊢ r ^ 2 * ga k r ≤ if 2500 < b then 1 / al k else b ^ 2 * ga k a
    split_ifs with q
    --> q : 2500 < b  ⊢ r ^ 2 * ga k r ≤ 1 / al k
    · rw [ga,neg_mul,Real.exp_neg,←div_eq_mul_inv,div_le_div_iff₀ (Real.exp_pos _) p]
      --> ⊢ r ^ 2 * al k ≤ 1 * Real.exp (al k * r ^ 2)
      linarith [Real.add_one_le_exp (al k*r^2)]
    --> q : ¬2500 < b  ⊢ r ^ 2 * ga k r ≤ b ^ 2 * ga k a
    · have:=rb (not_lt.1 q);/-> this : r ≤ b -/ gcongr
  have l2:=mm_le (y:=LP j r) c (sum_enc (cc j) l)
  --> l2 : mm (clo j a b) (chi j a b) (∑ k ∈ range 12, mlo (cc j k) (la k a b) (lb k a b)) (∑ k ∈ range 12, mhi (cc j k) (la k a b) (lb k a b)) ≤ CH j r * LP j r
  have q:∑ k∈range 5,mlo (cq j k) (cut b (sof (1/√(ww+vv k)) (b^2))) (sof (1/√(ww+vv k)) (a^2)) ≤ QQ j r:=by
    simp only [sof_eq]
    --> ⊢ ∑ x ∈ range 5, mlo (cq j x) (cut b (softCoulomb (1 / √(ww + vv x)) b)) (softCoulomb (1 / √(ww + vv x)) a) ≤ QQ j r
    exact sum_le_sum fun k _=>mlo_le _ ⟨ct (softCoulomb_nonneg (by positivity) _) (soft_anti (by positivity) hr.le),soft_anti (by positivity) ha ar⟩
  have ts (k) (hk:k∈range 4):0 ≤ tau j k/ss k^3:=div_nonneg (ht k (mem_range.1 hk)) (pow_pos (hs k (mem_range.1 hk)).1 3).le
  have d0:0 ≤ dd j a:=add_nonneg (by positivity) (sum_nonneg fun k hk=>mul_nonneg (ts k hk) (by positivity))
  have d1:dd j r ≤ dd j a:=add_le_add le_rfl (sum_le_sum fun k hk=>mul_le_mul_of_nonneg_left (by
    --> k : ℕ;  hk : k ∈ range 4
    --> ⊢ Real.exp (-(2 * cz j * (1 - ss k)) * r) ≤ Real.exp (-(2 * cz j * (1 - ss k)) * a)
    have:=sub_nonneg.2 (hs k (mem_range.1 hk)).2
    --> this : 0 ≤ 1 - ss k
    simp only [neg_mul];gcongr) (ts k hk))
  have f {m t:ℝ} (h:fin1 m t a b=1):t ≤ m/r:=by
    rcases one_iff.1 h with ⟨p,q⟩|⟨p,q,s⟩
    --> p : 0 ≤ m;  q : t ≤ m * cut b (1 / b)
    · rw [div_eq_mul_one_div]
      --> ⊢ t ≤ m * (1 / r)
      exact q.trans (mul_le_mul_of_nonneg_left (ct (by positivity) fun _=>by gcongr) p)
    --> p : 0 < a;  q : m ≤ 0;  s : t ≤ m / a
    · refine s.trans ?_
      --> ⊢ m / a ≤ m / r
      rw [div_le_div_iff₀ p hr];/-> ⊢ m * r ≤ m * a -/ exact mul_le_mul_of_nonpos_left ar q
  have f2:=(f (one_iff.1 h)).trans (show _ ≤ (CH j r^2*cz j-za j)/r by gcongr;rw [sq];/-> ⊢ mm (clo j a b) (chi j a b) (clo j a b) (chi j a b) ≤ CH j r * CH j r -/ exact mm_le c c)
  --> f2 : t - (∑ k ∈ range 5, mlo (cq j k) (cut b (sof (1 / √(ww + vv k)) (b ^ 2))) (sof (1 / √(ww + vv k)) (a ^ 2)) + mm (clo j a b) (chi j a b) (∑ k ∈ range 12, mlo (cc j k) (la k a b) (lb k a b)) (∑ k ∈ range 12, mhi (cc j k) (la k a b) (lb k a b)) / 2 + mm (-chi j a b) (-clo j a b) (clo j a b) (chi j a b) * dd j a) ≤ (CH j r ^ 2 * cz j - za j) / r
  unfold FF
  --> ⊢ t ≤ (CH j r ^ 2 * cz j - za j) / r + QQ j r + CH j r * LP j r / 2 - CH j r ^ 2 * dd j r
  linarith [mul_le_mul_of_nonneg_right w d0,mul_le_mul_of_nonneg_left d1 (sq_nonneg (CH j r))]
lemma bis_ok (H:L.Facts) {p j:ℕ} (hj:j<26) {t r:ℝ} (hr:0<r) (n:ℕ):∀a b,bis n p j t a b=1 → 0 ≤ a → a ≤ r → (b ≤ 2500 → r ≤ b) → t ≤ FP p j r := by
  induction n with
  --> ⊢ ∀ (a b : ℝ), bis 0 p j t a b = 1 → 0 ≤ a → a ≤ r → (b ≤ 2500 → r ≤ b) → t ≤ FP p j r
  | zero=>intro a b h;rw [bis] at h;/-> a b : ℝ;  h : (if 0 = 0 then 0 else if (if p = 0 then okF j t a b else okW j t a b) = 1 ∨ b ≤ 2500 ∧ bis (0 - 1) p j t a ((a + b) / 2) = 1 ∧ bis (0 - 1) p j t ((a + b) / 2) b = 1 then 1 else 0) = 1 -/ simp at h
  | succ n ih=>
    --> ih : ∀ (a b : ℝ), bis n p j t a b = 1 → 0 ≤ a → a ≤ r → (b ≤ 2500 → r ≤ b) → t ≤ FP p j r
    --> ⊢ ∀ (a b : ℝ), bis (n + 1) p j t a b = 1 → 0 ≤ a → a ≤ r → (b ≤ 2500 → r ≤ b) → t ≤ FP p j r
    intro a b h ha ar rb
    --> a b : ℝ;  h : bis (n + 1) p j t a b = 1;  ha : 0 ≤ a;  ar : a ≤ r;  rb : b ≤ 2500 → r ≤ b
    rw [bis] at h
    --> h : (if n + 1 = 0 then 0 else if (if p = 0 then okF j t a b else okW j t a b) = 1 ∨ b ≤ 2500 ∧ bis (n + 1 - 1) p j t a ((a + b) / 2) = 1 ∧ bis (n + 1 - 1) p j t ((a + b) / 2) b = 1 then 1 else 0) = 1
    simp only [Nat.succ_ne_zero,↓reduceIte,↓reduceDIte,Nat.add_sub_cancel,one_iff] at h
    --> h : … ∨ b ≤ 2500 ∧ bis n p j t a ((a + b) / 2) = 1 ∧ bis n p j t ((a + b) / 2) b = 1
    rcases h with h|⟨h,u,v⟩
    --> h : (if p = 0 then okF j t a b else okW j t a b) = 1
    · have:=ok_ok H hj (t:=t) ha hr ar rb
      --> this : (okF j t a b = 1 → t ≤ FF j r) ∧ (okW j t a b = 1 → t ≤ -CH j r ^ 2)
      unfold FP;split_ifs at h ⊢
      --> h✝ : p = 0;  h : okF j t a b = 1  ⊢ t ≤ FF j r
      exacts [this.1 h,this.2 h]
    --> h : b ≤ 2500;  u : bis n p j t a ((a + b) / 2) = 1;  v : bis n p j t ((a + b) / 2) b = 1
    rcases le_total r ((a+b)/2) with g|g
    --> g : r ≤ (a + b) / 2
    · exact ih _ _ u ha ar fun _=>g
    --> g : (a + b) / 2 ≤ r
    · exact ih _ _ v (by linarith [rb h]) g rb
def CP (j:ℕ):Space:=.toLp 2 fun k=>cx j k
lemma nsq (x:Space):‖x‖^2=x 0^2+x 1^2+x 2^2:=by simp [EuclideanSpace.norm_sq_eq,Fin.sum_univ_three]
end
end

-- Module H
section
noncomputable section
open QM Numerics Finset
def ph (Z:ℝ) (c x:Space):=hydrogenState Z (0,0,0) (x-c)
lemma ph_eq {Z:ℝ} (h:0<Z) (c x:Space):ph Z c x=√(Z^3/Real.pi)*Real.exp (-Z*‖x-c‖):=hydrogenState_zero h _
lemma ph_tr {Z:ℝ} (h:0<Z) (c:Space):Trial (ph Z c):=by
  rw [funext (ph_eq h c)];/-> ⊢ Trial fun x => √(Z ^ 3 / Real.pi) * Real.exp (-Z * ‖x - c‖) -/ fun_prop (disch:=assumption)
lemma ph_n {Z:ℝ} (h:0<Z) (c:Space):∫ x,ph Z c x^2=1:=by
  have m:((0,0,0):ℕ×ℤ×ℕ)∈hydrogenShells 1:=by simp [hydrogenShells]
  refine (integral_sub_right_eq_self (fun x=>hydrogenState Z (0,0,0) x^2) c).trans ?_
  simpa [sq] using hydrogenState_orthonormal h m m
lemma baz {Z s:ℝ} (h:0<Z) (hs:0<s) (s1:s ≤ 1) (c:Space) {g:Space → ℝ} (hg:Test g):
    (∫ x,ph Z c x*g x)^2 ≤ (∫ x,Real.exp (-(2*Z*(1-s))*‖x-c‖)*g x^2)/s^3:=by
  have p:=mul_pos h hs
  --> p : 0 < Z * s
  have t:=ph_tr p c
  --> t : Trial (ph (Z * s) c)
  have gc:=hg.continuous
  --> gc : Continuous g
  have k:=cauchy_schwarz (μ:=volume) (f:=ph (Z*s) c) (g:=fun x=>Real.exp (-(Z*(1-s))*‖x-c‖)*g x) ((memLp_two_iff_integrable_sq t.continuous.aestronglyMeasurable).2 (by fun_prop)) (Continuous.memLp_of_hasCompactSupport (by fun_prop) hg.compact.mul_left)
  --> k : (∫ (x : Space), ph (Z * s) c x * (Real.exp (-(Z * (1 - s)) * ‖x - c‖) * g x)) ^ 2 ≤ (∫ (x : Space), ph (Z * s) c x ^ 2) * ∫ (x : Space), (Real.exp (-(Z * (1 - s)) * ‖x - c‖) * g x) ^ 2
  have a (x):ph (Z*s) c x*(Real.exp (-(Z*(1-s))*‖x-c‖)*g x)=√(s^3)*(ph Z c x*g x):=by
    rw [ph_eq p,ph_eq h,show (Z*s)^3/Real.pi=s^3*(Z^3/Real.pi) by ring,Real.sqrt_mul (by positivity),show -Z*‖x-c‖= -(Z*s)*‖x-c‖+ -(Z*(1-s))*‖x-c‖ by ring,Real.exp_add];/-> ⊢ √(s ^ 3) * √(Z ^ 3 / Real.pi) * Real.exp (-(Z * s) * ‖x - c‖) * … = √(s ^ 3) * (√(Z ^ 3 / Real.pi) * (Real.exp (-(Z * s) * ‖x - c‖) * Real.exp (-(Z * (1 - s)) * ‖x - c‖)) * g x) -/ ring
  simp only [a,ph_n p,integral_const_mul,one_mul,mul_pow] at k
  --> k : √(s ^ 3) ^ 2 * (∫ (a : Space), ph Z c a * g a) ^ 2 ≤ ∫ (x : Space), Real.exp (-(Z * (1 - s)) * ‖x - c‖) ^ 2 * g x ^ 2
  rw [Real.sq_sqrt (by positivity)] at k
  --> k : s ^ 3 * (∫ (a : Space), ph Z c a * g a) ^ 2 ≤ ∫ (x : Space), Real.exp (-(Z * (1 - s)) * ‖x - c‖) ^ 2 * g x ^ 2
  rw [le_div_iff₀' (by positivity)]
  --> ⊢ s ^ 3 * (∫ (x : Space), ph Z c x * g x) ^ 2 ≤ ∫ (x : Space), Real.exp (-(2 * Z * (1 - s)) * ‖x - c‖) * g x ^ 2
  refine k.trans_eq (congrArg _ (funext fun x=>?_))
  --> x : Space
  --> ⊢ Real.exp (-(Z * (1 - s)) * ‖x - c‖) ^ 2 * g x ^ 2 = Real.exp (-(2 * Z * (1 - s)) * ‖x - c‖) * g x ^ 2
  rw [sq (Real.exp _),←Real.exp_add];congr 2;/-> ⊢ -(Z * (1 - s)) * ‖x - c‖ + -(Z * (1 - s)) * ‖x - c‖ = -(2 * Z * (1 - s)) * ‖x - c‖ -/ ring
def XC (j:ℕ) (x:Space):=∑ k∈range 12,cc j k*gto (al k) (CP j) (fun _=>0) x
lemma xc_eq (j x):CH j ‖x-CP j‖=XC j x:=by simp [XC,CH,gto,ga]
@[fun_prop] lemma xc_sm (j):ContDiff ℝ (⊤:ℕ∞) (XC j):=by unfold XC;/-> ⊢ ContDiff ℝ ↑⊤ fun x => ∑ k ∈ range 12, cc j k * gto (al k) (CP j) (fun x => 0) x -/ fun_prop
lemma pd_lin (f:ℕ → Space → ℝ) (h:∀k,ContDiff ℝ (⊤:ℕ∞) (f k)) (c:ℕ → ℝ) (v:Space):pd v (fun x=>∑ k∈range 12,c k*f k x)=fun x=>∑ k∈range 12,c k*pd v (f k) x:=by
  funext x
  --> x : Space  ⊢ pd v (fun x => ∑ k ∈ range 12, c k * f k x) x = ∑ k ∈ range 12, c k * pd v (f k) x
  rw [pd,(HasFDerivAt.fun_sum fun k _=>(((h k).differentiable (by simp)) x).hasFDerivAt.const_mul (c k)).fderiv]
  --> ⊢ (∑ i ∈ range 12, c i • fderiv ℝ (f i) x) v = ∑ k ∈ range 12, c k * pd v (f k) x
  simp [pd]
lemma pd_sm {f:Space → ℝ} (h:ContDiff ℝ (⊤:ℕ∞) f) (v:Space):ContDiff ℝ (⊤:ℕ∞) (pd v f):=
  (h.fderiv_right (by simp)).clm_apply contDiff_const
lemma lp_eq (j x):LP j ‖x-CP j‖=lap (XC j) x:=by
  have s (k):ContDiff ℝ (⊤:ℕ∞) (gto (al k) (CP j) (fun _=>0)):=by fun_prop
  --> s : ∀ (k : ℕ), ContDiff ℝ (↑⊤) (gto (al k) (CP j) fun x => 0)
  trans ∑ k∈range 12,cc j k*lap (gto (al k) (CP j) (fun _=>0)) x
  --> ⊢ LP j ‖x - CP j‖ = ∑ k ∈ range 12, cc j k * lap (gto (al k) (CP j) fun x => 0) x
  · refine sum_congr rfl fun k _=>congrArg _ ?_
    --> k : ℕ;  x✝ : k ∈ range 12
    --> ⊢ 4 * al k ^ 2 * (‖x - CP j‖ ^ 2 * ga k ‖x - CP j‖) - 6 * al k * ga k ‖x - CP j‖ = …
    rw [lap_gto];simp [gto,ga,Fin.sum_univ_three,Fin.prod_univ_three,nsq];ring
  --> ⊢ ∑ k ∈ range 12, cc j k * lap (gto (al k) (CP j) fun x => 0) x = lap (XC j) x
  unfold lap XC
  --> ⊢ ∑ k ∈ range 12, cc j k * ∑ k_1, pd (unit k_1) (pd (unit k_1) (gto (al k) (CP j) fun x => 0)) x = ∑ k, pd (unit k) (pd (unit k) fun x => ∑ k ∈ range 12, cc j k * gto (al k) (CP j) (fun x => 0) x) x
  simp only [pd_lin _ s,pd_lin _ fun k=>pd_sm (s k) _,mul_sum]
  --> ⊢ ∑ x_1 ∈ range 12, ∑ i, cc j x_1 * pd (unit i) (pd (unit i) (gto (al x_1) (CP j) fun x => 0)) x = ∑ x_1, ∑ k ∈ range 12, cc j k * pd (unit x_1) (pd (unit x_1) (gto (al k) (CP j) fun x => 0)) x
  exact sum_comm
def PP (j:ℕ) (x:Space):=XC j x^2*(dd j ‖x-CP j‖-cz j/‖x-CP j‖)-XC j x*lap (XC j) x/2
def IsI (f:Space → ℝ) (a:ℝ):Prop:=Integrable f∧∫ x,f x=a
lemma isI {f:Space → ℝ} (h:Integrable f):IsI f (∫ x,f x):=⟨h,rfl⟩
lemma IsI.add {f g a b} (h:IsI f a) (k:IsI g b):IsI (fun x=>f x+g x) (a+b):=⟨h.1.add k.1,by rw [integral_add h.1 k.1,h.2,k.2]⟩
lemma IsI.mul {f a} (h:IsI f a) (c:ℝ):IsI (fun x=>c*f x) (c*a):=⟨h.1.const_mul c,by rw [integral_const_mul,h.2]⟩
lemma isI_sum {ι:Type} (s:Finset ι) {f:ι → Space → ℝ} {a:ι → ℝ} (h:∀i∈s,IsI (f i) (a i)):IsI (fun x=>∑ i∈s,f i x) (∑ i∈s,a i) := …  -- left out, as it's much like another proof
lemma loc_ok (H:L.Facts) {u:Space → ℝ} (hu:Test u) (j) (hj:j∈range 26):∃a,IsI (fun x=>XC j x^2*(gradSq u x/2)+PP j x*u x^2) a∧0 ≤ a+bet j*(∫ x,ph (cz j) (CP j) x*XC j x*u x)^2:=by
  obtain ⟨-,-,-,hs,hz,-⟩:=H
  --> hs : ∀ k < 4, 0 < ss k ∧ ss k ≤ 1;  hz : ∀ j < 26, 0 < cz j ∧ 0 ≤ bet j ∧ ∀ k < 4, 0 ≤ tau j k
  obtain ⟨hz,-,ht⟩:=hz j (mem_range.1 hj)
  --> hz : 0 < cz j;  ht : ∀ k < 4, 0 ≤ tau j k
  have sm:=xc_sm j
  --> sm : ContDiff ℝ (↑⊤) (XC j)
  have hg:=hu.smooth_mul sm
  --> hg : Test fun x => XC j x * u x
  have gap:=hydrogen_shells hz (CP j) 1 hg
  --> gap : (bohrLevel (cz j) 1 * ∫ (x : Space), (XC j x * u x) ^ 2) - ∑ q ∈ hydrogenShells 1, (bohrLevel (cz j) 1 - bohrLevel (cz j) (q.2.2 + q.1)) * (∫ (x : Space), hydrogenState (cz j) q (x - CP j) * (XC j x * u x)) ^ 2 ≤ form₁ (fun x => -cz j / ‖x - CP j‖) (fun x => XC j x * u x) fun x => XC j x * u x
  have e:hydrogenShells 1={(0,0,0)}:=by decide
  rw [e,sum_singleton,form₁_eq (by fun_prop) hg.trial hg.trial] at gap
  --> gap : … - (bohrLevel (cz j) 1 - bohrLevel (cz j) ((0, 0, 0).2.2 + (0, 0, 0).1)) * (∫ (x : Space), hydrogenState (cz j) (0, 0, 0) (x - CP j) * (XC j x * u x)) ^ 2 ≤ ∑ k, (∫ (x : Space), pd (unit k) (fun x => XC j x * u x) x * pd (unit k) (fun x => XC j x * u x) x) / 2 + ∫ (x : Space), -cz j / ‖x - CP j‖ * (XC j x * u x * (XC j x * u x))
  simp only [←sq,integral_pd_mul_sq sm hu] at gap
  --> gap : … - (bohrLevel (cz j) 1 - bohrLevel (cz j) (0 + 0)) * … ≤ ∑ x, ((∫ (x_1 : Space), XC j x_1 ^ 2 * pd (unit x) u x_1 ^ 2) - ∫ (x_1 : Space), XC j x_1 * pd (unit x) (pd (unit x) (XC j)) x_1 * u x_1 ^ 2) / 2 + ∫ (x : Space), -cz j / ‖x - CP j‖ * (XC j x * u x) ^ 2
  have b:=sum_le_sum (s:=range 4) fun k hk=>mul_le_mul_of_nonneg_left (baz hz (hs k (mem_range.1 hk)).1 (hs k (mem_range.1 hk)).2 (CP j) hg) (ht k (mem_range.1 hk))
  --> b : ∑ i ∈ range 4, tau j i * (∫ (x : Space), ph (cz j) (CP j) x * (XC j x * u x)) ^ 2 ≤ ∑ i ∈ range 4, tau j i * ((∫ (x : Space), Real.exp (-(2 * cz j * (1 - ss i)) * ‖x - CP j‖) * (XC j x * u x) ^ 2) / ss i ^ 3)
  have i1:=isI_sum univ fun (k:Fin 3) _=>((isI (((hu.pd (unit k)).pow 2).integrable_mul (f:=fun x=>XC j x^2) (sm.continuous.pow 2))).mul (1/2)).add ((isI ((hu.pow 2).integrable_mul (sm.mul (pd_sm (pd_sm sm (unit k)) (unit k))).continuous)).mul (-1/2))
  --> i1 : IsI (fun x => ∑ i, (1 / 2 * (XC j x ^ 2 * pd (unit i) u x ^ 2) + -1 / 2 * (XC j x * pd (unit i) (pd (unit i) (XC j)) x * u x ^ 2))) (∑ i, ((1 / 2 * ∫ (x : Space), XC j x ^ 2 * pd (unit i) u x ^ 2) + -1 / 2 * ∫ (x : Space), XC j x * pd (unit i) (pd (unit i) (XC j)) x * u x ^ 2))
  have ii (g:Space → ℝ) (hg:Test g):Integrable fun x=> -cz j/‖x-CP j‖*g x^2:=by fun_prop
  have i2:=isI (ii _ hg)
  --> i2 : IsI (fun x => -cz j / ‖x - CP j‖ * (XC j x * u x) ^ 2) (∫ (x : Space), -cz j / ‖x - CP j‖ * (XC j x * u x) ^ 2)
  have i3:=(isI (f:=fun x=>(XC j x*u x)^2) ((hg.pow 2).continuous.integrable_of_hasCompactSupport (hg.pow 2).compact)).mul (cz j^2/8)
  --> i3 : IsI (fun x => cz j ^ 2 / 8 * (XC j x * u x) ^ 2) (cz j ^ 2 / 8 * ∫ (x : Space), (XC j x * u x) ^ 2)
  have i4:=isI_sum (range 4) fun k _=>(isI ((hg.pow 2).integrable_mul (f:=fun x=>Real.exp (-(2*cz j*(1-ss k))*‖x-CP j‖)) (by fun_prop))).mul (tau j k/ss k^3)
  --> i4 : IsI (fun x => ∑ i ∈ range 4, tau j i / ss i ^ 3 * (Real.exp (-(2 * cz j * (1 - ss i)) * ‖x - CP j‖) * (XC j x * u x) ^ 2)) (∑ i ∈ range 4, tau j i / ss i ^ 3 * ∫ (x : Space), Real.exp (-(2 * cz j * (1 - ss i)) * ‖x - CP j‖) * (XC j x * u x) ^ 2)
  have co {f g a} (h:IsI f a) (e:∀x,f x=g x):IsI g a:=funext e ▸ h
  refine ⟨_,co (((i1.add i2).add i3).add i4) fun x=>?_,?_⟩
  --> x : Space
  --> ⊢ ∑ i, (1 / 2 * (XC j x ^ 2 * pd (unit i) u x ^ 2) + -1 / 2 * (XC j x * pd (unit i) (pd (unit i) (XC j)) x * u x ^ 2)) + -cz j / ‖x - CP j‖ * (XC j x * u x) ^ 2 + cz j ^ 2 / 8 * (XC j x * u x) ^ 2 + ∑ i ∈ range 4, tau j i / ss i ^ 3 * (Real.exp (-(2 * cz j * (1 - ss i)) * ‖x - CP j‖) * (XC j x * u x) ^ 2) = …
  · simp only [PP,dd,lap,gradSq,Fin.sum_univ_three,sum_range_succ,sum_range_zero];ring
  --> ⊢ 0 ≤ (((∑ i, ((1 / 2 * ∫ (x : Space), XC j x ^ 2 * pd (unit i) u x ^ 2) + -1 / 2 * ∫ (x : Space), XC j x * pd (unit i) (pd (unit i) (XC j)) x * u x ^ 2) + ∫ (x : Space), -cz j / ‖x - CP j‖ * (XC j x * u x) ^ 2) + cz j ^ 2 / 8 * ∫ (x : Space), (XC j x * u x) ^ 2) + ∑ i ∈ range 4, tau j i / ss i ^ 3 * ∫ (x : Space), Real.exp (-(2 * cz j * (1 - ss i)) * ‖x - CP j‖) * (XC j x * u x) ^ 2) + …
  · simp only [mul_assoc (ph _ _ _)]
    --> ⊢ 0 ≤ … + bet j * (∫ (x : Space), ph (cz j) (CP j) x * (XC j x * u x)) ^ 2
    simp only [bet,ph,bohrLevel,Fin.sum_univ_three,sum_range_succ,sum_range_zero,Nat.cast_one,add_zero,Nat.cast_zero] at gap b ⊢
    linear_combination gap+b
end
end

-- Module B
def B.Facts : Prop :=
  (((Numerics.«ed» (8192 : ℕ)) = (24000000 : ℕ)) ∧ ((Numerics.«ed» (8191 : ℕ)) = (16000000 : ℕ))) ∧
  (∀ «i» : ℕ, «i» < (8192 : ℕ) → (∀ «j» : ℕ, «j» < (26 : ℕ) → (∀ «p» : ℕ, «p» < (2 : ℕ) → ((Numerics.«bis» (24 : ℕ) «p» «j» (Numerics.«tb» «p» «j» «i») ((Nat.cast (Numerics.«ed» … (the rest restates the numerics in Lean)
section
section
open QM Numerics Finset
lemma rmin_ok (H:L.Facts) (G:B.Facts) {p j:ℕ} (hp:p<2) (hj:j<26) {r:ℝ} (hr:0<r) (n:ℕ):
    ∀i,i+n<8192 → (ed i:ℝ) ≤ 8000*r → (i+n=8191∨8000*r ≤ ed (i+n+1)) → rmin n p j i ≤ FP p j r := by
  have b (i) (hi:i<8192) (h:(ed i:ℝ) ≤ 8000*r) (g:i=8191∨8000*r ≤ ed (i+1)):tb p j i ≤ FP p j r:=by
    refine bis_ok H hj hr _ _ _ (G.2.1 i hi j hj p hp) (by positivity) (by linarith) fun k=>?_
    --> k : ↑(ed (i + 1)) / 8000 ≤ 2500  ⊢ r ≤ ↑(ed (i + 1)) / 8000
    rcases g with rfl|g
    --> hi : 8191 < 8192;  h : ↑(ed 8191) ≤ 8000 * r;  k : ↑(ed (8191 + 1)) / 8000 ≤ 2500
    --> ⊢ r ≤ ↑(ed (8191 + 1)) / 8000
    · norm_num [G.1.1] at k
    --> g : 8000 * r ≤ ↑(ed (i + 1))
    · linarith
  induction n with
  --> ⊢ ∀ (i : ℕ), i + 0 < 8192 → ↑(ed i) ≤ 8000 * r → i + 0 = 8191 ∨ 8000 * r ≤ ↑(ed (i + 0 + 1)) → rmin 0 p j i ≤ FP p j r
  | zero=>intro i;rw [rmin];/-> i : ℕ  ⊢ i + 0 < 8192 → ↑(ed i) ≤ 8000 * r → … → (if 0 = 0 then tb p j i else min (tb p j i) (rmin (0 - 1) p j (i + 1))) ≤ FP p j r -/ simpa using b i
  | succ n ih=>
    --> ih : ∀ (i : ℕ), i + n < 8192 → ↑(ed i) ≤ 8000 * r → i + n = 8191 ∨ 8000 * r ≤ ↑(ed (i + n + 1)) → rmin n p j i ≤ FP p j r
    --> ⊢ ∀ (i : ℕ), i + (n + 1) < 8192 → ↑(ed i) ≤ 8000 * r → i + (n + 1) = 8191 ∨ 8000 * r ≤ ↑(ed (i + (n + 1) + 1)) → rmin (n + 1) p j i ≤ FP p j r
    intro i hi h g
    --> i : ℕ;  hi : i + (n + 1) < 8192;  h : ↑(ed i) ≤ 8000 * r
    --> g : i + (n + 1) = 8191 ∨ 8000 * r ≤ ↑(ed (i + (n + 1) + 1))
    rw [rmin];simp only [Nat.succ_ne_zero,↓reduceIte,↓reduceDIte,Nat.add_sub_cancel]
    --> ⊢ min (tb p j i) (rmin n p j (i + 1)) ≤ FP p j r
    rcases le_total (8000*r) (ed (i+1)) with k|k
    --> k : 8000 * r ≤ ↑(ed (i + 1))
    · exact min_le_of_left_le (b i (by omega) h (.inr k))
    --> k : ↑(ed (i + 1)) ≤ 8000 * r
    · exact min_le_of_right_le (ih _ (by omega) k (by rwa [show i+1+n=i+(n+1) by omega]))
lemma look_ok (H:L.Facts) (G:B.Facts) {p j x y i n:ℕ} (hp:p<2) (hj:j<26) {r:ℝ} (hr:0<r) (a:(x:ℝ) ≤ (8000*r)^2) (b:(8000*r)^2 ≤ y):look2 p j x y i n ≤ FP p j r := by
  unfold look2;split_ifs with h
  --> h : i + n < 8192 ∧ ed i ^ 2 ≤ x ∧ (i + n = 8191 ∨ y ≤ ed (i + n + 1) ^ 2)  ⊢ rmin n p j i ≤ FP p j r
  · refine rmin_ok H G hp hj hr _ _ h.1 ?_ (h.2.2.imp_right fun k=>?_)
    --> ⊢ ↑(ed i) ≤ 8000 * r
    · exact le_of_sq_le_sq (le_trans (by exact_mod_cast h.2.1) a) (by positivity)
    --> k : y ≤ ed (i + n + 1) ^ 2  ⊢ 8000 * r ≤ ↑(ed (i + n + 1))
    · exact le_of_sq_le_sq (b.trans (by exact_mod_cast k)) (by positivity)
  --> h : ¬(i + n < 8192 ∧ ed i ^ 2 ≤ x ∧ (i + n = 8191 ∨ y ≤ ed (i + n + 1) ^ 2))
  --> ⊢ rmin 8191 p j 0 ≤ FP p j r
  · exact rmin_ok H G hp hj hr _ _ (by omega) (by rw [G.2.2.1,Nat.cast_zero];positivity) (.inl rfl)
def Ins (x h:ℕ) (t:ℝ):Prop:=x ≤ 8000*t+16777216∧8000*t+16777216 ≤ x+h
lemma nf_ok {x h:ℕ} {t:ℝ} (g:Ins x h t) (q:ℕ):(near x h q:ℝ) ≤ (8000*t+16777216-q)^2∧(8000*t+16777216-q)^2 ≤ far x h q := by
  obtain ⟨a,b⟩:=g
  --> a : ↑x ≤ 8000 * t + 16777216;  b : 8000 * t + 16777216 ≤ ↑x + ↑h
  generalize 8000*t+16777216=s at *
  --> s : ℝ;  a : ↑x ≤ s;  b : s ≤ ↑x + ↑h  ⊢ ↑(near x h q) ≤ (s - ↑q) ^ 2 ∧ (s - ↑q) ^ 2 ≤ ↑(far x h q)
  have c (a b:ℕ):((a-b:ℕ):ℝ)=max ((a:ℝ)-b) 0:=by
    rcases le_total a b with h|h <;> simp [h]
  rw [←sq_abs (s-q)]
  --> ⊢ ↑(near x h q) ≤ |s - ↑q| ^ 2 ∧ |s - ↑q| ^ 2 ≤ ↑(far x h q)
  simp only [near,far,Nat.cast_pow,Nat.cast_add,Nat.cast_max,c]
  --> ⊢ (max (↑x - ↑q) 0 + max (↑q - (↑x + ↑h)) 0) ^ 2 ≤ |s - ↑q| ^ 2 ∧ |s - ↑q| ^ 2 ≤ max (max (↑x + ↑h - ↑q) 0) (max (↑q - ↑x) 0) ^ 2
  constructor <;> apply pow_le_pow_left₀ (by positivity) <;> grind
lemma ins_split {x n:ℕ} {t:ℝ} (h:Ins x (2^(n+1)) t):Ins x (2^n) t∨Ins (x+2^n) (2^n) t := by
  unfold Ins at *;push_cast [pow_succ] at *;/-> h : ↑x ≤ 8000 * t + 16777216 ∧ 8000 * t + 16777216 ≤ ↑x + 2 ^ n * 2  ⊢ ↑x ≤ 8000 * t + 16777216 ∧ 8000 * t + 16777216 ≤ ↑x + 2 ^ n ∨ ↑x + 2 ^ n ≤ 8000 * t + 16777216 ∧ 8000 * t + 16777216 ≤ ↑x + 2 ^ n + 2 ^ n -/ grind
lemma box_ok (H:L.Facts) (G:B.Facts) {p:ℕ} (hp:p<2) (v:Space) (hv:∀j,0<‖v-CP j‖) (n:ℕ):∀x y z,box n p x y z=1 → Ins x (2^n) (v 0) → Ins y (2^n) (v 1) → Ins z (2^n) (v 2) → rho p ≤ ∑ j∈range 26,FP p j ‖v-CP j‖ := by
  induction n with
  --> ⊢ ∀ (x y z : ℕ), Numerics.box 0 p x y z = 1 → Ins x (2 ^ 0) (v.ofLp 0) → Ins y (2 ^ 0) (v.ofLp 1) → Ins z (2 ^ 0) (v.ofLp 2) → …
  | zero=>intro x y z h;rw [Numerics.box] at h;/-> x y z : ℕ -/ simp at h
  | succ n ih=>
    --> ih : ∀ (x y z : ℕ), Numerics.box n p x y z = 1 → Ins x (2 ^ n) (v.ofLp 0) → Ins y (2 ^ n) (v.ofLp 1) → Ins z (2 ^ n) (v.ofLp 2) → rho p ≤ ∑ j ∈ range 26, FP p j ‖v - CP j‖
    --> ⊢ ∀ (x y z : ℕ), Numerics.box (n + 1) p x y z = 1 → Ins x (2 ^ (n + 1)) (v.ofLp 0) → Ins y (2 ^ (n + 1)) (v.ofLp 1) → Ins z (2 ^ (n + 1)) (v.ofLp 2) → …
    intro x y z h a b c
    --> x y z : ℕ;  h : Numerics.box (n + 1) p x y z = 1;  a : Ins x (2 ^ (n + 1)) (v.ofLp 0)
    --> b : Ins y (2 ^ (n + 1)) (v.ofLp 1);  c : Ins z (2 ^ (n + 1)) (v.ofLp 2)
    rw [Numerics.box] at h
    simp only [Nat.succ_ne_zero,↓reduceIte,↓reduceDIte,Nat.add_sub_cancel,one_iff] at h
    rcases h with h|⟨_,_,_,_,_,_,_,_⟩
    --> h : rho p ≤ ∑ j ∈ range 26, look p j (near x (2 ^ (n + 1)) (cn j 0) + near y (2 ^ (n + 1)) (cn j 1) + near z (2 ^ (n + 1)) (cn j 2)) (far x (2 ^ (n + 1)) (cn j 0) + far y (2 ^ (n + 1)) (cn j 1) + far z (2 ^ (n + 1)) (cn j 2))
    · refine h.trans (sum_le_sum fun j hj=>?_)
      --> j : ℕ;  hj : j ∈ range 26
      --> ⊢ look p j (near x (2 ^ (n + 1)) (cn j 0) + near y (2 ^ (n + 1)) (cn j 1) + near z (2 ^ (n + 1)) (cn j 2)) (far x (2 ^ (n + 1)) (cn j 0) + far y (2 ^ (n + 1)) (cn j 1) + far z (2 ^ (n + 1)) (cn j 2)) ≤ FP p j ‖v - CP j‖
      have a:=nf_ok a (cn j 0);have b:=nf_ok b (cn j 1);have c:=nf_ok c (cn j 2)
      --> a : ↑(near x (2 ^ (n + 1)) (cn j 0)) ≤ (8000 * v.ofLp 0 + 16777216 - ↑(cn j 0)) ^ 2 ∧ (8000 * v.ofLp 0 + 16777216 - ↑(cn j 0)) ^ 2 ≤ ↑(far x (2 ^ (n + 1)) (cn j 0))
      --> b : ↑(near y (2 ^ (n + 1)) (cn j 1)) ≤ (8000 * v.ofLp 1 + 16777216 - ↑(cn j 1)) ^ 2 ∧ (8000 * v.ofLp 1 + 16777216 - ↑(cn j 1)) ^ 2 ≤ ↑(far y (2 ^ (n + 1)) (cn j 1))
      --> c : ↑(near z (2 ^ (n + 1)) (cn j 2)) ≤ (8000 * v.ofLp 2 + 16777216 - ↑(cn j 2)) ^ 2 ∧ (8000 * v.ofLp 2 + 16777216 - ↑(cn j 2)) ^ 2 ≤ ↑(far z (2 ^ (n + 1)) (cn j 2))
      have e:(8000*‖v-CP j‖)^2=(8000*v 0+16777216-cn j 0)^2+(8000*v 1+16777216-cn j 1)^2+(8000*v 2+16777216-cn j 2)^2:=by
        rw [mul_pow,nsq];simp [CP,cx];/-> ⊢ 8000 ^ 2 * ((v.ofLp 0 - (↑(cn j 0) - 16777216) / 8000) ^ 2 + (v.ofLp 1 - (↑(cn j 1) - 16777216) / 8000) ^ 2 + (v.ofLp 2 - (↑(cn j 2) - 16777216) / 8000) ^ 2) = … -/ ring
      refine look_ok H G hp (mem_range.1 hj) (hv j) ?_ ?_ <;> rw [e] <;> push_cast <;> linarith [a.1,a.2,b.1,b.2,c.1,c.2]
    --> left✝⁶ : Numerics.box n p x y z = 1;  left✝⁵ : Numerics.box n p x y (z + 2 ^ n) = 1
    --> left✝⁴ : Numerics.box n p x (y + 2 ^ n) z = 1
    --> left✝³ : Numerics.box n p x (y + 2 ^ n) (z + 2 ^ n) = 1
    --> left✝² : Numerics.box n p (x + 2 ^ n) y z = 1
    --> left✝¹ : Numerics.box n p (x + 2 ^ n) y (z + 2 ^ n) = 1
    --> left✝ : Numerics.box n p (x + 2 ^ n) (y + 2 ^ n) z = 1
    --> right✝ : Numerics.box n p (x + 2 ^ n) (y + 2 ^ n) (z + 2 ^ n) = 1
    · rcases ins_split a with a|a <;> rcases ins_split b with b|b <;> rcases ins_split c with c|c <;> exact ih _ _ _ (by assumption) a b c
lemma all_ok (H:L.Facts) (G:B.Facts) {p:ℕ} (hp:p<2):∀ᵐ v:Space,rho p ≤ ∑ j∈range 26,FP p j ‖v-CP j‖ := by
  filter_upwards [ae_all_iff.2 fun j=>Measure.ae_ne volume (CP j)] with v hv
  --> v : Space;  hv : ∀ (i : ℕ), v ≠ CP i
  replace hv:=fun j=>norm_sub_pos_iff.2 (hv j)
  --> hv : ∀ (j : ℕ), 0 < ‖v - CP j‖
  have ⟨e,_,_,b,t,c,_⟩:=G
  --> e : ed 8192 = 24000000 ∧ ed 8191 = 16000000
  --> left✝¹ : ∀ i < 8192, ∀ j < 26, ∀ p < 2, bis 24 p j (tb p j i) (↑(ed i) / 8000) (↑(ed (i + 1)) / 8000) = 1
  --> left✝ : ed 0 = 0
  --> b : ∀ i < 8, ∀ p < 2, Numerics.box 24 p (i / 4 * 16777216) (i / 2 % 2 * 16777216) (i % 2 * 16777216) = 1
  --> t : ∀ p < 2, rho p ≤ ∑ j ∈ range 26, tb p j 8191
  --> c : ∀ j < 26, ∀ k < 3, 16000000 ≤ cn j k ∧ cn j k ≤ 17000000;  right✝ : -1 ≤ rho 1 ∧ True
  by_cases h:∀k,Ins 0 (2^(24+1)) (v k)
  --> h : ∀ (k : Fin 3), Ins 0 (2 ^ (24 + 1)) (v.ofLp k)
  · have s (k):∃i<2,Ins (i*16777216) (2^24) (v k):=(ins_split (h k)).elim (fun h=>⟨0,by omega,h⟩) fun h=>⟨1,by omega,h⟩
    obtain ⟨i,_,x⟩:=s 0;obtain ⟨j,_,y⟩:=s 1;obtain ⟨k,_,z⟩:=s 2
    --> i : ℕ;  left✝² : i < 2;  x : Ins (i * 16777216) (2 ^ 24) (v.ofLp 0);  j : ℕ;  left✝¹ : j < 2
    --> y : Ins (j * 16777216) (2 ^ 24) (v.ofLp 1);  k : ℕ;  left✝ : k < 2
    --> z : Ins (k * 16777216) (2 ^ 24) (v.ofLp 2)
    have q:=b (4*i+2*j+k) (by omega) p hp
    --> q : Numerics.box 24 p ((4 * i + 2 * j + k) / 4 * 16777216) ((4 * i + 2 * j + k) / 2 % 2 * 16777216) ((4 * i + 2 * j + k) % 2 * 16777216) = 1
    rw [show (4*i+2*j+k)/4=i by omega,show (4*i+2*j+k)/2%2=j by omega,show (4*i+2*j+k)%2=k by omega] at q
    --> q : Numerics.box 24 p (i * 16777216) (j * 16777216) (k * 16777216) = 1
    exact box_ok H G hp v hv _ _ _ _ q x y z
  --> h : ¬∀ (k : Fin 3), Ins 0 (2 ^ (24 + 1)) (v.ofLp k)
  obtain ⟨k,h⟩:=not_forall.1 h
  --> k : Fin 3;  h : ¬Ins 0 (2 ^ (24 + 1)) (v.ofLp k)
  refine (t p hp).trans (sum_le_sum fun j hj=>?_)
  --> j : ℕ;  hj : j ∈ range 26  ⊢ tb p j 8191 ≤ FP p j ‖v - CP j‖
  rw [mem_range] at hj
  --> hj : j < 26
  have q:=rmin_ok H G hp hj (hv j) 0 8191 (by omega) (by
    --> ⊢ ↑(ed 8191) ≤ 8000 * ‖v - CP j‖
    have a:|v k-((cn j k:ℝ)-16777216)/8000| ≤ ‖v-CP j‖:=PiLp.norm_apply_le (v-CP j) k
    have d:(16000000:ℝ) ≤ cn j k∧(cn j k:ℝ) ≤ 17000000:=by exact_mod_cast c j hj k k.2
    rw [abs_le] at a
    --> a : -‖v - CP j‖ ≤ … ∧ v.ofLp k - (↑(cn j ↑k) - 16777216) / 8000 ≤ ‖v - CP j‖
    rw [e.2];by_contra g;apply h
    --> g : ¬↑16000000 ≤ 8000 * ‖v - CP j‖  ⊢ Ins 0 (2 ^ (24 + 1)) (v.ofLp k)
    constructor <;> push_cast at g ⊢ <;> linarith [a.1,a.2,d.1,d.2]) (.inl rfl)
  --> q : rmin 0 p j 8191 ≤ FP p j ‖v - CP j‖
  rw [rmin] at q;/-> q : (if 0 = 0 then tb p j 8191 else min (tb p j 8191) (rmin (0 - 1) p j (8191 + 1))) ≤ FP p j ‖v - CP j‖ -/ simpa using q
end
end

-- Module M
section
noncomputable section
open QM Numerics Finset
def VV (x:Space):=∑ j∈range 26,(QQ j ‖x-CP j‖-za j/‖x-CP j‖)
lemma vv_w:Weight VV:=by unfold VV QQ;/-> ⊢ Weight fun x => ∑ j ∈ range 26, (∑ k ∈ range 5, cq j k * softCoulomb (1 / √(ww + vv k)) ‖x - CP j‖ - za j / ‖x - CP j‖) -/ fun_prop
lemma w_ok (H:L.Facts) (G:B.Facts):∀ᵐ x:Space,∑ j∈range 26,XC j x^2 ≤ 1:=by
  filter_upwards [all_ok H G (p:=1) (by omega)] with x h
  --> x : Space;  h : rho 1 ≤ ∑ j ∈ range 26, FP 1 j ‖x - CP j‖
  simpa [FP,xc_eq] using G.2.2.2.2.2.2.1.trans h
lemma one_ok (H:L.Facts) (G:B.Facts) (u:Space → ℝ) (hu:Test u):rho 0*∫ x,u x^2 ≤ form₁ VV u u+∑ j∈range 26,bet j*(∫ x,ph (cz j) (CP j) x*XC j x*u x)^2:=by
  choose! a h g using loc_ok H hu
  --> a : ℕ → ℝ;  h : ∀ j ∈ range 26, IsI (fun x => XC j x ^ 2 * (gradSq u x / 2) + PP j x * u x ^ 2) (a j)
  --> g : ∀ j ∈ range 26, 0 ≤ a j + bet j * (∫ (x : Space), ph (cz j) (CP j) x * XC j x * u x) ^ 2
  have w:=vv_w
  --> w : Weight VV
  have i:=(isI_sum _ h).add ((isI (f:=fun x=>u x^2) (by fun_prop)).mul (rho 0))
  --> i : IsI (fun x => ∑ i ∈ range 26, (XC i x ^ 2 * (gradSq u x / 2) + PP i x * u x ^ 2) + rho 0 * u x ^ 2) (∑ i ∈ range 26, a i + rho 0 * ∫ (x : Space), u x ^ 2)
  have s:=sum_nonneg g
  --> s : 0 ≤ ∑ i ∈ range 26, (a i + bet i * (∫ (x : Space), ph (cz i) (CP i) x * XC i x * u x) ^ 2)
  rw [sum_add_distrib] at s
  --> s : 0 ≤ ∑ x ∈ range 26, a x + ∑ x ∈ range 26, bet x * (∫ (x_1 : Space), ph (cz x) (CP x) x_1 * XC x x_1 * u x_1) ^ 2
  suffices ∑ j∈range 26,a j+rho 0*∫ x,u x^2 ≤ form₁ VV u u by linarith
  rw [←i.2]
  --> ⊢ ∫ (x : Space), (fun x => ∑ i ∈ range 26, (XC i x ^ 2 * (gradSq u x / 2) + PP i x * u x ^ 2) + rho 0 * u x ^ 2) x ≤ form₁ VV u u
  refine integral_mono_ae i.1 (by fun_prop) ?_
  --> ⊢ … ≤ᵐ[volume] fun x => ∑ k, pd (unit k) u x * pd (unit k) u x / 2 + VV x * (u x * u x)
  filter_upwards [w_ok H G,all_ok H G (p:=0) (by omega)] with x b c
  --> x : Space;  b : ∑ j ∈ range 26, XC j x ^ 2 ≤ 1;  c : rho 0 ≤ ∑ j ∈ range 26, FP 0 j ‖x - CP j‖
  --> ⊢ ∑ i ∈ range 26, (XC i x ^ 2 * (gradSq u x / 2) + PP i x * u x ^ 2) + rho 0 * u x ^ 2 ≤ ∑ k, pd (unit k) u x * pd (unit k) u x / 2 + VV x * (u x * u x)
  have e:∑ j∈range 26,FP 0 j ‖x-CP j‖=VV x-∑ j∈range 26,PP j x:=by
    rw [VV,←sum_sub_distrib]
    --> ⊢ ∑ j ∈ range 26, FP 0 j ‖x - CP j‖ = ∑ x_1 ∈ range 26, (QQ x_1 ‖x - CP x_1‖ - za x_1 / ‖x - CP x_1‖ - PP x_1 x)
    refine sum_congr rfl fun j _=>?_
    --> j : ℕ;  x✝ : j ∈ range 26  ⊢ FP 0 j ‖x - CP j‖ = QQ j ‖x - CP j‖ - za j / ‖x - CP j‖ - PP j x
    simp only [FP,if_true,FF,PP,xc_eq,lp_eq];/-> ⊢ (XC j x ^ 2 * cz j - za j) / ‖x - CP j‖ + QQ j ‖x - CP j‖ + XC j x * lap (XC j) x / 2 - XC j x ^ 2 * dd j ‖x - CP j‖ = QQ j ‖x - CP j‖ - za j / ‖x - CP j‖ - (XC j x ^ 2 * (dd j ‖x - CP j‖ - cz j / ‖x - CP j‖) - XC j x * lap (XC j) x / 2) -/ ring
  rw [e] at c
  --> c : rho 0 ≤ VV x - ∑ j ∈ range 26, PP j x
  have b:=mul_le_mul_of_nonneg_right b (show 0 ≤ gradSq u x by unfold gradSq;/-> ⊢ 0 ≤ ∑ k, pd (unit k) u x ^ 2 -/ positivity)
  --> b : (∑ j ∈ range 26, XC j x ^ 2) * gradSq u x ≤ 1 * gradSq u x
  simp only [sum_add_distrib,←sum_mul,gradSq,Fin.sum_univ_three] at b ⊢
  --> b : (∑ j ∈ range 26, XC j x ^ 2) * (pd (unit 0) u x ^ 2 + pd (unit 1) u x ^ 2 + pd (unit 2) u x ^ 2) ≤ 1 * (pd (unit 0) u x ^ 2 + pd (unit 1) u x ^ 2 + pd (unit 2) u x ^ 2)
  --> ⊢ (∑ i ∈ range 26, XC i x ^ 2) * ((pd (unit 0) u x ^ 2 + pd (unit 1) u x ^ 2 + pd (unit 2) u x ^ 2) / 2) + (∑ i ∈ range 26, PP i x) * u x ^ 2 + rho 0 * u x ^ 2 ≤ pd (unit 0) u x * pd (unit 0) u x / 2 + pd (unit 1) u x * pd (unit 1) u x / 2 + pd (unit 2) u x * pd (unit 2) u x / 2 + VV x * (u x * u x)
  linarith [mul_le_mul_of_nonneg_right c (sq_nonneg (u x))]
lemma pot_ok (H:L.Facts) (hc:∀j<9,CP j=NP j) (x:Config 22) (hx:∀i j,i≠j → x i≠x j):∑ i,VV (x i)+(enuc-uref/2-22/√(2*Real.pi*ww)) ≤ (molecule 22 11 nuclei).potential x:=by
  have o:=(onsager_clouds x (w:=fun _=>ww) (fun _=>H.1) (range 26×ˢrange 5) (fun a=>cq a.1 a.2) (fun a=>CP a.1) (v:=fun a=>vv a.2) (fun a h=>H.2.2.1 _ (mem_range.1 (mem_product.1 h).2))).trans (sum_le_sum fun i _=>sum_le_sum fun j hj=>softCoulomb_le _ (norm_sub_pos_iff.2 (hx i j (mem_Iio.1 hj).ne')))
  --> o : ∑ i, (∑ a ∈ range 26 ×ˢ range 5, cq a.1 a.2 * softCoulomb (1 / √(ww + vv a.2)) ‖x i - CP a.1‖ - 1 / √(2 * Real.pi * ww)) - (∑ a ∈ range 26 ×ˢ range 5, ∑ b ∈ range 26 ×ˢ range 5, cq a.1 a.2 * softCoulomb (1 / √(vv a.2 + vv b.2)) ‖CP a.1 - CP b.1‖ * cq b.1 b.2) / 2 ≤ ∑ i, ∑ i_1 < i, 1 / ‖x i - x i_1‖
  have d (i j):∑ n∈range 3,(cx i n-cx j n)^2=‖CP i-CP j‖^2:=by simp [nsq,CP,sum_range_succ]
  have z (y:Space):∑ j∈range 26,za j/‖y-CP j‖=∑ j∈range 9,nZ j/‖y-NP j‖:=by
    simp [sum_range_succ,za,hc]
  simp only [sum_product,sum_sub_distrib,sum_const,card_univ,Fintype.card_fin,nsmul_eq_mul,Nat.cast_ofNat] at o
  --> o : ∑ x_1, ∑ x_2 ∈ range 26, ∑ x_3 ∈ range 5, cq x_2 x_3 * softCoulomb (1 / √(ww + vv x_3)) ‖x x_1 - CP x_2‖ - 22 * (1 / √(2 * Real.pi * ww)) - (∑ x ∈ range 26, ∑ x_1 ∈ range 5, ∑ x_2 ∈ range 26, ∑ x_3 ∈ range 5, cq x x_1 * softCoulomb (1 / √(vv x_1 + vv x_3)) ‖CP x - CP x_2‖ * cq x_2 x_3) / 2 ≤ ∑ i, ∑ i_1 < i, 1 / ‖x i - x i_1‖
  simp only [molecule,coulomb,nuc_sum,enuc_eq,VV,QQ,sum_sub_distrib,z,uref,d,sof_eq]
  linear_combination o
lemma lowerB (H:L.Facts) (G:B.Facts) (hc:∀j<9,CP j=NP j):22*rho 0-2*(∑ j∈range 26,bet j)+(enuc-uref/2-22/√(2*Real.pi*ww)) ≤ quantity:=by
  have R:=regular_molecule 22 11 nuclei
  --> R : Regular (molecule 22 11 nuclei)
  refine R.le_groundEnergy_iff_states.2 fun ψ ⟨a,b,p,n⟩=>?_
  --> ψ : (Fin 22 → Space) → ℝ;  x✝ : (molecule 22 11 nuclei).IsState ψ;  a : ContDiff ℝ (↑⊤) ψ
  --> b : HasCompactSupport ψ;  p : (molecule 22 11 nuclei).Allowed ψ
  --> n : ∫ (x : Fin 22 → Space), ψ x ^ 2 = 1  ⊢ … ≤ (molecule 22 11 nuclei).energy ψ
  have t:Test ψ:=⟨a,b⟩
  have z (j) (hj:j∈range 26):=H.2.2.2.2.1 j (mem_range.1 hj)
  --> z : ∀ j ∈ range 26, 0 < cz j ∧ 0 ≤ bet j ∧ ∀ k < 4, 0 ≤ tau j k
  have tr (j) (hj:j∈range 26):Trial fun x=>ph (cz j) (CP j) x*XC j x:=by
    have h1:=ph_tr (z j hj).1 (CP j)
    --> h1 : Trial (ph (cz j) (CP j))
    have h2:Trial (XC j):=Trial.sum _ fun k hk=>by have:=H.2.1 k (mem_range.1 hk);/-> k : ℕ;  hk : k ∈ range 12;  this : 0 < al k  ⊢ Trial fun x => cc j k * gto (al k) (CP j) (fun x => 0) x -/ fun_prop (disch:=assumption)
    fun_prop
  have f (s):=filling_squares s (by omega:11 ≤ 22) p t vv_w (fun j hj=>(tr j hj).rapid) (fun j hj=>(z j hj).2.1) (one_ok H G)
  --> f : ∀ (s : ℕ), (↑(spinCount 22 11 s) * rho 0 - ∑ a ∈ range 26, bet a * ∫ (y : Space), (ph (cz a) (CP a) y * XC a y) ^ 2) * ∫ (x : Config 22), ψ x ^ 2 ≤ ∑ i with spin 11 i = s, ((∫ (x : Config 22), gradSqOf i ψ x) / 2 + ∫ (x : Config 22), VV (x i) * ψ x ^ 2)
  have k:=add_spins (f 0) (f 1)
  --> k : ((↑(spinCount 22 11 0) * rho 0 - ∑ a ∈ range 26, bet a * ∫ (y : Space), (ph (cz a) (CP a) y * XC a y) ^ 2) * ∫ (x : Config 22), ψ x ^ 2) + (↑(spinCount 22 11 1) * rho 0 - ∑ a ∈ range 26, bet a * ∫ (y : Space), (ph (cz a) (CP a) y * XC a y) ^ 2) * ∫ (x : Config 22), ψ x ^ 2 ≤ ∑ i, ((∫ (x : Config 22), gradSqOf i ψ x) / 2 + ∫ (x : Config 22), VV (x i) * ψ x ^ 2)
  have c:∑ j∈range 26,bet j*∫ x,(ph (cz j) (CP j) x*XC j x)^2 ≤ ∑ j∈range 26,bet j:=by
    refine sum_le_sum fun j hj=>mul_le_of_le_one_right (z j hj).2.1 ?_
    --> j : ℕ;  hj : j ∈ range 26  ⊢ ∫ (x : Space), (ph (cz j) (CP j) x * XC j x) ^ 2 ≤ 1
    have h1:=ph_tr (z j hj).1 (CP j)
    --> h1 : Trial (ph (cz j) (CP j))
    rw [←ph_n (z j hj).1 (CP j)]
    --> ⊢ ∫ (x : Space), (ph (cz j) (CP j) x * XC j x) ^ 2 ≤ ∫ (x : Space), ph (cz j) (CP j) x ^ 2
    refine integral_mono_of_nonneg (.of_forall fun _=>sq_nonneg _) (by fun_prop) ?_
    --> ⊢ (fun x => (ph (cz j) (CP j) x * XC j x) ^ 2) ≤ᵐ[volume] fun x => ph (cz j) (CP j) x ^ 2
    filter_upwards [w_ok H G] with x h
    --> x : Space;  h : ∑ j ∈ range 26, XC j x ^ 2 ≤ 1
    --> ⊢ (ph (cz j) (CP j) x * XC j x) ^ 2 ≤ ph (cz j) (CP j) x ^ 2
    rw [mul_pow]
    --> ⊢ ph (cz j) (CP j) x ^ 2 * XC j x ^ 2 ≤ ph (cz j) (CP j) x ^ 2
    exact mul_le_of_le_one_right (sq_nonneg _) ((single_le_sum (fun j _=>sq_nonneg (XC j x)) hj).trans h)
  have po:=pot_ok H hc
  --> po : ∀ (x : Config 22), (∀ (i j : Fin 22), i ≠ j → x i ≠ x j) → ∑ i, VV (x i) + (enuc - uref / 2 - 22 / √(2 * Real.pi * ww)) ≤ (molecule 22 11 nuclei).potential x
  generalize enuc-uref/2-22/√(2*Real.pi*ww)=C at *
  --> C : ℝ;  po : ∀ (x : Config 22), … → ∑ i, VV (x i) + C ≤ (molecule 22 11 nuclei).potential x
  --> ⊢ 22 * rho 0 - 2 * ∑ j ∈ range 26, bet j + C ≤ (molecule 22 11 nuclei).energy ψ
  have iv (i:Fin 22):Integrable fun x:Config 22=>VV (x i)*ψ x^2:=by unfold VV QQ;/-> ⊢ Integrable (fun x => (∑ j ∈ range 26, (∑ k ∈ range 5, cq j k * softCoulomb (1 / √(ww + vv k)) ‖x i - CP j‖ - za j / ‖x i - CP j‖)) * ψ x ^ 2) volume -/ fun_prop
  have i1:=integrable_finsetSum univ fun i _=>iv i
  --> i1 : Integrable (fun a => ∑ i, VV (a i) * ψ a ^ 2) volume
  have i2:Integrable fun x=>C*ψ x^2:=by fun_prop
  have w:=R.weight
  --> w : Weight (molecule 22 11 nuclei).potential
  have m:∫ x,(∑ i,VV (x i)*ψ x^2+C*ψ x^2) ≤ ∫ x,(molecule 22 11 nuclei).potential x*ψ x^2:=by
    refine integral_mono_ae (i1.add i2) (by fun_prop) ?_
    --> ⊢ (fun x => …) ≤ᵐ[volume] fun x => …
    filter_upwards [ae_apart (N:=22) []] with x h
    --> x : Fin 22 → Space;  h : Apart [] x
    --> ⊢ ∑ i, VV (x i) * ψ x ^ 2 + C * ψ x ^ 2 ≤ (molecule 22 11 nuclei).potential x * ψ x ^ 2
    rw [←sum_mul,←add_mul]
    --> ⊢ (∑ i, VV (x i) + C) * ψ x ^ 2 ≤ (molecule 22 11 nuclei).potential x * ψ x ^ 2
    exact mul_le_mul_of_nonneg_right (po x (by unfold Apart at h;tauto)) (sq_nonneg _)
  rw [integral_add i1 i2,integral_finsetSum _ fun i _=>iv i,integral_const_mul,n] at m
  --> m : (∑ i, ∫ (a : Config 22), VV (a i) * ψ a ^ 2) + C * 1 ≤ …
  rw [energy_eq w t.trial]
  --> ⊢ … ≤ ∑ i, (∫ (x : Config 22), gradSqOf i ψ x) / (2 * (molecule 22 11 nuclei).mass i) + ∫ (x : Fin 22 → Space), (molecule 22 11 nuclei).potential x * ψ x ^ 2
  simp only [show ∀i,(molecule 22 11 nuclei).mass i=1 from fun _=>rfl,mul_one]
  --> ⊢ … ≤ ∑ x, (∫ (x_1 : Config 22), gradSqOf x ψ x_1) / 2 + …
  rw [n,sum_add_distrib,show spinCount 22 11 0=11 by norm_num [spinCount],show spinCount 22 11 1=11 by norm_num [spinCount]] at k
  --> k : (↑11 * rho 0 - …) * 1 + (↑11 * rho 0 - …) * 1 ≤ ∑ x, (∫ (x_1 : Config 22), gradSqOf x ψ x_1) / 2 + ∑ x, ∫ (x_1 : Config 22), VV (x_1 x) * ψ x_1 ^ 2
  push_cast at k
  --> k : (11 * rho 0 - …) * 1 + (11 * rho 0 - …) * 1 ≤ …
  linarith
end
end

-- Module U
def U.Facts : Prop :=
  (∀ «p» : ℕ, «p» < (113 : ℕ) → ((0 : ℝ) < (Numerics.«ea» «p»))) ∧
  (∀ «i» : ℕ, «i» < (11 : ℕ) → ((0 : ℝ) < (Numerics.«WW» «i» «i»))) ∧
  (((Numerics.«enuc» + (∑ «p» ∈ Finset.range (113 : ℕ), (∑ «q» ∈ Finset.range (113 : ℕ), (((Numerics.«DD» «p» «q») + (Numerics.«DD» «p» «q»)) * (Numerics.«HH» «p» «q»))))) + ((∑ «p» ∈ Finset.range (113 : ℕ), (∑ «q» ∈ Finset.range (113 : ℕ), (∑ «i» ∈ Finset.range (113 : ℕ), (∑ «j» ∈ Finset.range (113 : ℕ), ((((((Numerics.«DD» «p» «q») + (Numerics.«DD» «p» «q»)) * ((Numerics.«DD» «i» «j») + (Numerics.«DD» «i» «j»))) - ((Numerics.«DD» «p» «j») * (Numerics.«DD» «q» «i»))) - ((Numerics.«DD» «p» «j») * (Numerics.«DD» «q» «i»))) * (Numerics.«GG» «p» «q» «i» «j»)))))) / (2 : ℝ))) < (Numerics.«ub»)) ∧
  True
section
section
open QM Numerics Finset
noncomputable def bas (p:ℕ) := gto (ea p) (.toLp 2 fun k=>ec p k) (fun _=>0)
lemma upperB (h:U.Facts): quantity<ub := by
  obtain ⟨ha,hw,he,-⟩:=h
  --> ha : ∀ p < 113, 0 < ea p;  hw : ∀ i < 11, 0 < WW i i
  --> he : enuc + ∑ p ∈ range 113, ∑ q ∈ range 113, (DD p q + DD p q) * HH p q + (∑ p ∈ range 113, ∑ q ∈ range 113, ∑ i ∈ range 113, ∑ j ∈ range 113, ((DD p q + DD p q) * (DD i j + DD i j) - DD p j * DD q i - DD p j * DD q i) * GG p q i j) / 2 < ub
  have hb:∀p<113,Trial (bas p):=fun p hp=>by have:=ha p hp;unfold bas;/-> p : ℕ;  hp : p < 113;  this : 0 < ea p  ⊢ Trial (gto (ea p) (WithLp.toLp 2 fun k => ec p ↑k) fun x => 0) -/ fun_prop (disch:=assumption)
  have pp {p q} (hp:p<113) (hq:q<113):=add_pos (ha p hp) (ha q hq)
  --> pp : ∀ {p q : ℕ}, p < 113 → q < 113 → 0 < ea p + ea q
  have ho:Orbitals 11 (combine 113 bas UU):=orbitals_of_gramSchmidt hb SS CC WW
    (fun p hp q hq=>by rw [bas,bas,gto_overlap (pp hp hq),SS,prod_range])
    (fun j _ i _=>by rw [WW];try simp only [←Finset.sum_attach (range i)])
    (fun i p=>by rw [UU];try simp only [←Finset.sum_attach (range i)]) hw
  obtain ⟨a,b,c⟩:=occupy_spec (N:=22) ho ho rfl
  --> a : Trial (occupy 22 11 (combine 113 bas UU) (combine 113 bas UU))
  --> b : Pauli 11 (occupy 22 11 (combine 113 bas UU) (combine 113 bas UU))
  --> c : ∫ (x : Config 22), occupy 22 11 (combine 113 bas UU) (combine 113 bas UU) x ^ 2 = 1
  apply (regular_molecule 22 11 nuclei).groundEnergy_lt ((smoothable_pauli 11).admits a b)
  --> ⊢ (molecule 22 11 nuclei).energy (occupy 22 11 (combine 113 bas UU) (combine 113 bas UU)) < ub * ∫ (x : Config 22), occupy 22 11 (combine 113 bas UU) (combine 113 bas UU) x ^ 2
  rw [c,mul_one,←form_self,(elements_molecule 22 11 nuclei).density hb (P:=DD) (Q:=DD) ho ho rfl (fun _ _=>rfl) (fun _ _=>rfl),enuc_eq]
  --> ⊢ enuc + ∑ p ∈ range 113, ∑ q ∈ range 113, (DD p q + DD p q) * form₁ (fun y => -(List.map (fun n => n.1 / ‖y - n.2‖) nuclei).sum) (bas p) (bas q) + (∑ p ∈ range 113, ∑ q ∈ range 113, ∑ r ∈ range 113, ∑ s ∈ range 113, ((DD p q + DD p q) * (DD r s + DD r s) - DD p s * DD q r - DD p s * DD q r) * ∫ (y : Space) (z : Space), (bas p * bas q) y * (bas r * bas s) z / ‖y - z‖) / 2 < ub
  refine lt_of_eq_of_lt (congrArg₂ (fun a b:ℝ=>enuc+a+b/2) ?_ ?_) he
  --> ⊢ … = ∑ p ∈ range 113, ∑ q ∈ range 113, (DD p q + DD p q) * HH p q
  · refine sum_congr rfl fun p hp=>sum_congr rfl fun q hq=>congrArg _ ?_
    --> p : ℕ;  hp : p ∈ range 113;  q : ℕ;  hq : q ∈ range 113
    --> ⊢ form₁ (fun y => -(List.map (fun n => n.1 / ‖y - n.2‖) nuclei).sum) (bas p) (bas q) = HH p q
    rw [mem_range] at hp hq
    --> hp : p < 113;  hq : q < 113
    have h1:=hb p hp;have h2:=hb q hq
    --> h1 : Trial (bas p);  h2 : Trial (bas q)
    simp only [nuc_sum]
    --> ⊢ form₁ (fun y => -∑ a ∈ range 9, nZ a / ‖y - NP a‖) (bas p) (bas q) = HH p q
    rw [form₁_eq (by fun_prop) h1 h2,HH,sub_eq_add_neg]
    refine congrArg₂ _ ?_ ?_
    --> ⊢ ∑ k, (∫ (x : Space), pd (unit k) (bas p) x * pd (unit k) (bas q) x) / 2 = ∑ k ∈ range 3, (∏ j ∈ range 3, if j = k then qm_slopes (ea p) (ec p j) 0 (ea q) (ec q j) 0 else qm_overlap (ea p) (ec p j) 0 (ea q) (ec q j) 0) / 2
    · simp only [bas,gto_slopes (pp hp hq),sum_range,prod_range,Fin.val_inj]
    --> ⊢ ∫ (x : Space), (-∑ a ∈ range 9, nZ a / ‖x - NP a‖) * (bas p x * bas q x) = -∑ j ∈ range 9, nZ j * (2 * Real.pi / (ea p + ea q) * KK p q * boys 0 ((ea p + ea q) * ∑ k ∈ range 3, (PC p q k - nX j k) ^ 2))
    simp only [neg_mul,integral_neg,sum_mul]
    --> ⊢ -∫ (a : Space), ∑ i ∈ range 9, nZ i / ‖a - NP i‖ * (bas p a * bas q a) = …
    rw [integral_finsetSum _ (by intros;/-> a✝ : i✝ ∈ range 9  ⊢ Integrable (fun a => nZ i✝ / ‖a - NP i✝‖ * (bas p a * bas q a)) volume -/ fun_prop)]
    --> ⊢ -∑ i ∈ range 9, ∫ (a : Space), … = …
    refine congrArg _ (sum_congr rfl fun j _=>?_)
    --> j : ℕ;  x✝ : j ∈ range 9  ⊢ ∫ (a : Space), nZ j / ‖a - NP j‖ * (bas p a * bas q a) = …
    simp only [div_eq_mul_one_div (nZ j),mul_assoc (nZ j),integral_const_mul,bas,gto_coulomb (pp hp hq)]
    --> ⊢ nZ j * (2 * Real.pi / (ea p + ea q) * hermiteSum (ea p) (WithLp.toLp 2 fun k => ec p ↑k) (fun x => 0) (ea q) (WithLp.toLp 2 fun k => ec q ↑k) (fun x => 0) fun t => hermiteCoulomb 0 (ea p + ea q) t (productCentre (ea p) (WithLp.toLp 2 fun k => ec p ↑k) (ea q) (WithLp.toLp 2 fun k => ec q ↑k) - NP j)) = …
    congr 1
    --> ⊢ (2 * Real.pi / (ea p + ea q) * hermiteSum (ea p) (WithLp.toLp 2 fun k => ec p ↑k) (fun x => 0) (ea q) (WithLp.toLp 2 fun k => ec q ↑k) (fun x => 0) fun t => hermiteCoulomb 0 (ea p + ea q) t (productCentre (ea p) (WithLp.toLp 2 fun k => ec p ↑k) (ea q) (WithLp.toLp 2 fun k => ec q ↑k) - NP j)) = 2 * Real.pi / (ea p + ea q) * KK p q * boys 0 ((ea p + ea q) * ∑ k ∈ range 3, (PC p q k - nX j k) ^ 2)
    simp [hermiteSum,hermiteCoulomb_zero,KK,PC,productCentre,NP,sum_range_succ,prod_range_succ,mul_assoc]
  --> ⊢ ∑ p ∈ range 113, … = ∑ p ∈ range 113, ∑ q ∈ range 113, ∑ i ∈ range 113, ∑ j ∈ range 113, ((DD p q + DD p q) * (DD i j + DD i j) - DD p j * DD q i - DD p j * DD q i) * GG p q i j
  · refine sum_congr rfl fun p hp=>sum_congr rfl fun q hq=>sum_congr rfl fun i hi=>sum_congr rfl fun j hj=>congrArg _ ?_
    --> p : ℕ;  hp : p ∈ range 113;  q : ℕ;  hq : q ∈ range 113;  i : ℕ;  hi : i ∈ range 113;  j : ℕ
    --> hj : j ∈ range 113
    --> ⊢ ∫ (y : Space) (z : Space), (bas p * bas q) y * (bas i * bas j) z / ‖y - z‖ = GG p q i j
    rw [mem_range] at hp hq hi hj
    --> hp : p < 113;  hq : q < 113;  hi : i < 113;  hj : j < 113
    simp only [Pi.mul_apply,bas]
    --> ⊢ ∫ (y : Space) (z : Space), gto (ea p) (WithLp.toLp 2 fun k => ec p ↑k) (fun x => 0) y * gto (ea q) (WithLp.toLp 2 fun k => ec q ↑k) (fun x => 0) y * (gto (ea i) (WithLp.toLp 2 fun k => ec i ↑k) (fun x => 0) z * gto (ea j) (WithLp.toLp 2 fun k => ec j ↑k) (fun x => 0) z) / ‖y - z‖ = GG p q i j
    rw [gto_repulsion (pp hp hq) (pp hi hj)]
    simp [GG,hermiteSum,hermiteCoulomb_zero,KK,PC,productCentre,sum_range_succ,prod_range_succ,mul_assoc]
end
end

-- Module Main
def Main.Facts : Prop :=
  ((-(159.66 : ℝ)) ≤ (((((22 : ℝ) * (Numerics.«rho» (0 : ℕ))) - ((2 : ℝ) * (∑ «j» ∈ Finset.range (26 : ℕ), (Numerics.«bet» «j»)))) + ((Numerics.«enuc» - (Numerics.«uref» / (2 : ℝ))) - ((22 : ℝ) / (Real.sqrt (((2 : ℝ) * Real.pi) * (Numerics.«ww»)))))))) ∧
  ((Numerics.«ub») … (the rest restates the numerics in Lean)
theorem Facts.L (h : _root_.Facts) : L.Facts :=
  ⟨h.1, h.2.1, h.2.2.1, h.2.2.2.1, h.2.2.2.2.1, trivial⟩
theorem Facts.B (h : _root_.Facts) : B.Facts := …  -- left out, as it's much like another proof
theorem Facts.U (h : _root_.Facts) : U.Facts :=
  ⟨h.2.2.2.2.2.2.2.2.2.2.2.2.1, h.2.2.2.2.2.2.2.2.2.2.2.2.2.1, h.2.2.2.2.2.2.2.2.2.2.2.2.2.2.1, trivial⟩
theorem Facts.Main (h : _root_.Facts) : Main.Facts := …  -- left out, as it's much like another proof
section
theorem main : Facts → Claim (-159.66) ∧ ¬Claim (-110.23974) := by
  intro h
  --> h : Facts
  obtain ⟨a,b,c⟩:=h.Main
  --> a : -159.66 ≤ 22 * Numerics.rho 0 - 2 * ∑ j ∈ Finset.range 26, Numerics.bet j + (Numerics.enuc - Numerics.uref / 2 - 22 / √(2 * Real.pi * Numerics.ww))
  --> b : Numerics.ub < -110.23974
  refine ⟨le_trans a (lowerB h.L h.B fun j hj=>?_),not_le.2 ((upperB h.U).trans b)⟩
  --> j : ℕ;  hj : j < 9  ⊢ CP j = NP j
  ext k
  --> k : Fin 3  ⊢ (CP j).ofLp k = (NP j).ofLp k
  interval_cases j <;> fin_cases k <;> norm_num [CP,NP,Numerics.cx,Numerics.nX,c]
end
```
